# C₃H₃O: indirect repulsion: bounds proved in Lean

## Problem

I want rigorous lower and upper bounds on the indirect, or exchange-correlation, part of the electrons' repulsion in the ground state of the radical C₃H₃O (SMILES C#CO[CH2]). That is the mean of 1/rᵢⱼ summed over the pairs of electrons, less ½ ∫∫ ρ(r) ρ(r′)/|r − r′|, where ρ is the electron density, in hartree. The Hamiltonian is the nonrelativistic Coulomb one, with fixed point nuclei, whose positions the Lean file below gives in bohr. If the lowest level is degenerate, I want the least value over its real wave functions.

## Result

The exact value is between -11765.21 and 3862.60.

## The claim in Lean 4

```lean
import Mathlib

open MeasureTheory

abbrev Space := EuclideanSpace ℝ (Fin 3)

/-- `N` quantum particles: their masses, their potential energy, and a condition on their wave function. -/
structure Particles (N : ℕ) where
  mass : Fin N → ℝ
  potential : (Fin N → Space) → ℝ
  Allowed : ((Fin N → Space) → ℝ) → Prop

def Particles.IsState {N : ℕ} (S : Particles N) (ψ : (Fin N → Space) → ℝ) : Prop :=
  ContDiff ℝ (⊤ : ℕ∞) ψ ∧ HasCompactSupport ψ ∧ S.Allowed ψ ∧ ∫ x, ψ x ^ 2 = 1

noncomputable def kinetic {N : ℕ} (mass : Fin N → ℝ) (ψ : (Fin N → Space) → ℝ)
    (x : Fin N → Space) : ℝ :=
  ∑ i, ∑ k, fderiv ℝ ψ x (Pi.single i (EuclideanSpace.single k 1)) ^ 2 / (2 * mass i)

noncomputable def Particles.energy {N : ℕ} (S : Particles N) (ψ : (Fin N → Space) → ℝ) : ℝ :=
  ∫ x, (kinetic S.mass ψ x + S.potential x * ψ x ^ 2)

noncomputable def Particles.groundEnergy {N : ℕ} (S : Particles N) : ℝ :=
  sInf (S.energy '' {ψ | S.IsState ψ})

/-- The Pauli principle for electrons, of which the first `up` have spin up and the rest spin down. -/
def Pauli {N : ℕ} (up : ℕ) (ψ : (Fin N → Space) → ℝ) : Prop :=
  ∀ i j : Fin N, i ≠ j → (i.val < up ↔ j.val < up) → ∀ x, ψ (x ∘ Equiv.swap i j) = -ψ x

/-- The Coulomb energy of electrons at `x`, among nuclei given as (charge, position). -/
noncomputable def coulomb {N : ℕ} (nuclei : List (ℝ × Space)) (x : Fin N → Space) : ℝ :=
  ∑ i, ((∑ j ∈ Finset.Iio i, 1 / ‖x i - x j‖) - (nuclei.map fun n => n.1 / ‖x i - n.2‖).sum)

/-- The Coulomb repulsion of the nuclei, with each pair counted once. -/
noncomputable def nuclearRepulsion : List (ℝ × Space) → ℝ
  | [] => 0
  | n :: rest => (rest.map fun m => n.1 * m.1 / ‖n.2 - m.2‖).sum + nuclearRepulsion rest

/-- `N` electrons, `up` of them with spin up, among fixed nuclei. -/
noncomputable def molecule (N up : ℕ) (nuclei : List (ℝ × Space)) : Particles N where
  mass _ := 1
  potential x := coulomb nuclei x + nuclearRepulsion nuclei
  Allowed := Pauli up

/-- The same particles, with a further condition on their wave function. -/
def Particles.restrict {N : ℕ} (S : Particles N) (P : ((Fin N → Space) → ℝ) → Prop) : Particles N :=
  { S with Allowed := fun ψ => S.Allowed ψ ∧ P ψ }

/-- The same particles, with `V` added to their potential energy. -/
def Particles.perturb {N : ℕ} (S : Particles N) (V : (Fin N → Space) → ℝ) : Particles N :=
  { S with potential := fun x => S.potential x + V x }

/-- The energy levels, by the min-max principle. They are counted from 0, with multiplicity. -/
noncomputable def Particles.level {N : ℕ} (S : Particles N) (k : ℕ) : ℝ :=
  sInf {E | ∃ ψ : Fin (k + 1) → (Fin N → Space) → ℝ, ∀ c : Fin (k + 1) → ℝ, ∑ a, c a ^ 2 = 1 →
    S.IsState (∑ a, c a • ψ a) ∧ S.energy (∑ a, c a • ψ a) ≤ E}

noncomputable def mean {N : ℕ} (f ψ : (Fin N → Space) → ℝ) : ℝ :=
  ∫ x, f x * ψ x ^ 2

/-- The value of `A` in the ground state, or its least value if there are several: the lower limit of
`A ψ` as the energy of `ψ` tends to the lowest. -/
noncomputable def Particles.groundValue {N : ℕ} (S : Particles N) (A : ((Fin N → Space) → ℝ) → ℝ) : ℝ :=
  sSup {a | ∃ ε > 0, ∀ ψ, S.IsState ψ → S.energy ψ ≤ S.groundEnergy + ε → a ≤ A ψ}

/-- The sum of `g` of the distance over the pairs of electrons, with each pair counted once. -/
noncomputable def pairSum {N : ℕ} (g : ℝ → ℝ) (x : Fin N → Space) : ℝ :=
  ∑ i, ∑ j ∈ Finset.Iio i, g ‖x i - x j‖

/-- The classical repulsion of the electron density with itself, ½ ∫∫ ρ(r) ρ(r') / |r - r'|. -/
noncomputable def directEnergy {N : ℕ} (ψ : (Fin N → Space) → ℝ) : ℝ :=
  mean (fun x => mean (fun y => ∑ i, ∑ j, 1 / ‖x i - y j‖) ψ) ψ / 2

noncomputable def nuclei : List (ℝ × Space) :=
  [(6, !₂[-0.004, -0.377, -3.438]), (6, !₂[0, 0.284, -1.264]), (8, !₂[-0.007, 1.019, 1.056]),
   (6, !₂[0.062, -0.696, 2.959]), (1, !₂[-0.001, -0.843, -5.359]), (1, !₂[-0.122, -2.677, 2.567]),
   (1, !₂[-0.17, 0.102, 4.802])]

noncomputable def quantity : ℝ :=
  (molecule 29 15 nuclei).groundValue fun ψ => mean (pairSum fun r => 1 / r) ψ - directEnergy ψ

def Claim (bound : ℝ) : Prop :=
  bound ≤ quantity
```

No numerical facts are assumed, so `Facts` below is just `True`.

## Proof

Comments that start with `-->` or `/->` are Lean's own output: what is new in the first goal and its hypotheses before the next tactic, apart from very long entries. In them, … is a subterm that hasn't changed since that goal or hypothesis was last shown.

```lean
noncomputable section
open Filter Topology
abbrev X := Fin 29 → Space
def ee (i : Fin 29) (k : Fin 3) : X := Pi.single i (EuclideanSpace.single k 1)
abbrev SS := molecule 29 15 nuclei
def TT (ψ : X → ℝ) (i : Fin 29) := ∑ k, (∫ x, fderiv ℝ ψ x (ee i k)^2)/2
def II (f ψ : X → ℝ) := Integrable fun x => f x * ψ x^2
section
variable {ψ : X → ℝ} (h : SS.IsState ψ)
include h
lemma ic {f : X → ℝ} (c : Continuous f) : Integrable fun x => f x*ψ x :=
 (c.mul h.1.continuous).integrable_of_hasCompactSupport h.2.1.mul_left
lemma iq {f : X → ℝ} (c : Continuous f) : Integrable fun x => f x*ψ x^2 := by
 simpa [sq,mul_assoc] using ic h (c.mul h.1.continuous)
lemma cd (v : X) : Continuous fun x => fderiv ℝ ψ x v :=
 (h.1.continuous_fderiv (by simp)).clm_apply continuous_const
lemma id2 (v : X) : Integrable fun x => fderiv ℝ ψ x v^2 := by
 simp only [sq]
 exact ((cd h v).mul (cd h v)).integrable_of_hasCompactSupport (h.2.1.fderiv_apply ℝ v).mul_left
lemma mc (c : ℝ) : ∫ x, c*ψ x^2 = c := by rw [integral_const_mul,h.2.2.2,mul_one]
lemma ibp (F D : X → ℝ) (v : X) (c : Continuous F) (d : Continuous D)
 (e : ∀ x, HasLineDerivAt ℝ F (D x) x v) :
 ∫ x, (D x-F x^2)*ψ x^2 ≤ ∫ x, fderiv ℝ ψ x v^2 := by
 have a : Integrable fun x => F x*(2*ψ x*fderiv ℝ ψ x v) :=
  ((ic h (c.mul (cd h v))).const_mul 2).congr (.of_forall fun x => by simp; /-> x : X  ⊢ 2 * (F x * (fderiv ℝ ψ x) v * ψ x) = F x * (2 * ψ x * (fderiv ℝ ψ x) v) -/ ring)
 have b := integral_bilinear_hasLineDerivAt_right_eq_neg_left_of_integrable (μ:=volume) (B:=ContinuousLinearMap.mul ℝ ℝ) (f:=F) (f':=D) (g:=fun x => ψ x^2) (g':=fun x => 2*ψ x*fderiv ℝ ψ x v) (v:=v) (iq h d) a (iq h c) (fun x _ => e x) (fun x _ => by
  --> x : X;  x✝ : x ∈ tsupport F  ⊢ HasLineDerivAt ℝ (fun x => ψ x ^ 2) (2 * ψ x * (fderiv ℝ ψ x) v) x v
  simpa using ((h.1.differentiable (by simp) x).hasFDerivAt.pow 2).hasLineDerivAt v)
 --> b : ∫ (x : X), ((ContinuousLinearMap.mul ℝ ℝ) (F x)) (2 * ψ x * (fderiv ℝ ψ x) v) = -∫ (x : X), ((ContinuousLinearMap.mul ℝ ℝ) (D x)) (ψ x ^ 2)
 simp only [ContinuousLinearMap.mul_apply'] at b
 --> b : ∫ (x : X), F x * (2 * ψ x * (fderiv ℝ ψ x) v) = -∫ (x : X), D x * ψ x ^ 2
 have q := integral_mono (iq h (f:=fun x => D x-F x^2) (by fun_prop)) ((a.add (iq h d)).add (id2 h v)) (fun x => by
  --> x : X
  --> ⊢ (D x - F x ^ 2) * ψ x ^ 2 ≤ (((fun x => F x * (2 * ψ x * (fderiv ℝ ψ x) v)) + fun x => D x * ψ x ^ 2) + fun x => (fderiv ℝ ψ x) v ^ 2) x
  simp only [Pi.add_apply]; /-> ⊢ (D x - F x ^ 2) * ψ x ^ 2 ≤ F x * (2 * ψ x * (fderiv ℝ ψ x) v) + D x * ψ x ^ 2 + (fderiv ℝ ψ x) v ^ 2 -/ nlinarith [sq_nonneg (F x*ψ x+fderiv ℝ ψ x v)])
 --> q : ∫ (x : X), (D x - F x ^ 2) * ψ x ^ 2 ≤ ∫ (x : X), (((fun x => F x * (2 * ψ x * (fderiv ℝ ψ x) v)) + fun x => D x * ψ x ^ 2) + fun x => (fderiv ℝ ψ x) v ^ 2) x
 rw [integral_add' (a.add (iq h d)) (id2 h v),integral_add' a (iq h d)] at q
 --> q : … ≤ ((∫ (a : X), F a * (2 * ψ a * (fderiv ℝ ψ a) v)) + ∫ (a : X), D a * ψ a ^ 2) + ∫ (a : X), (fderiv ℝ ψ a) v ^ 2
 linarith
end
def sr (e : ℝ) (v : Space) := √(‖v‖^2+e)
def ff (b e : ℝ) (v : Space) (k : Fin 3) := v k/(sr e v*(1+b*sr e v))
def dd (b e : ℝ) (v : Space) (k : Fin 3) := (sr e v^2*(1+b*sr e v)-v k^2*(1+2*b*sr e v))/(sr e v^3*(1+b*sr e v)^2)
lemma ns (v : Space) : ‖v‖^2=∑ k, v k^2 := by simp [EuclideanSpace.norm_sq_eq]
section
variable {b e : ℝ} (hb : 0≤b) (he : 0<e)
include hb he
lemma cf (k) : Continuous (ff b e · k) ∧ Continuous (dd b e · k) := by
 unfold ff dd sr
 --> ⊢ (Continuous fun x => x.ofLp k / (√(‖x‖ ^ 2 + e) * (1 + b * √(‖x‖ ^ 2 + e)))) ∧ Continuous fun x => (√(‖x‖ ^ 2 + e) ^ 2 * (1 + b * √(‖x‖ ^ 2 + e)) - x.ofLp k ^ 2 * (1 + 2 * b * √(‖x‖ ^ 2 + e))) / (√(‖x‖ ^ 2 + e) ^ 3 * (1 + b * √(‖x‖ ^ 2 + e)) ^ 2)
 constructor <;> exact Continuous.div (by fun_prop) (by fun_prop) (fun x => by positivity)
lemma sp (v) : 0<sr e v ∧ ‖v‖≤ sr e v ∧ sr e v^2=‖v‖^2+e :=
 ⟨by unfold sr; positivity,Real.le_sqrt_of_sq_le (by linarith),Real.sq_sqrt (by positivity)⟩
lemma df (v k) : HasDerivAt (fun t:ℝ => ff b e (v+t • EuclideanSpace.single k 1) k) (dd b e v k) 0 := by
 have p := (sp hb he v).1
 --> p : 0 < sr e v
 have a := ((((hasDerivAt_id' (0:ℝ)).smul_const (EuclideanSpace.single k (1:ℝ))).const_add v).norm_sq.add_const e).sqrt (by positivity)
 --> a : HasDerivAt (fun y => √(‖v + y • EuclideanSpace.single k 1‖ ^ 2 + e)) (2 * inner ℝ (v + 0 • EuclideanSpace.single k 1) (1 • EuclideanSpace.single k 1) / (2 * √(‖v + 0 • EuclideanSpace.single k 1‖ ^ 2 + e))) 0
 have s : HasDerivAt (fun t:ℝ => sr e (v+t • EuclideanSpace.single k 1)) (v k/sr e v) 0 :=
  a.congr_deriv (by simp [sr,EuclideanSpace.inner_single_right]; /-> ⊢ 2 * v.ofLp k / (2 * √(‖v‖ ^ 2 + e)) = v.ofLp k / √(‖v‖ ^ 2 + e) -/ field_simp)
 have q := ((hasDerivAt_id' (0:ℝ)).const_add (v k)).fun_div (s.fun_mul ((s.const_mul b).const_add 1)) (by simp only [zero_smul,add_zero]; /-> ⊢ sr e v * (1 + b * sr e v) ≠ 0 -/ positivity)
 have r := q.congr_deriv (g':=dd b e v k) (by simp only [zero_smul,add_zero,dd]; field_simp; /-> ⊢ sr e v ^ 2 * (1 + sr e v * b) - v.ofLp k ^ 2 * (1 + sr e v * b + sr e v * b) = sr e v ^ 2 * (1 + sr e v * b) - v.ofLp k ^ 2 * (1 + sr e v * b * 2) -/ ring)
 --> r : HasDerivAt (fun y => (v.ofLp k + y) / (sr e (v + y • EuclideanSpace.single k 1) * (1 + b * sr e (v + y • EuclideanSpace.single k 1)))) (dd b e v k) 0
 simpa [ff] using r
lemma dv (v : Space) : 2*(‖v‖/(‖v‖^2+e))-3*b ≤ ∑ k, dd b e v k := by
 obtain ⟨p,q,r⟩ := sp hb he v
 --> p : 0 < sr e v;  q : ‖v‖ ≤ sr e v;  r : sr e v ^ 2 = ‖v‖ ^ 2 + e
 simp only [dd,←Finset.sum_div,Finset.sum_sub_distrib,←Finset.sum_mul,←ns,←r]
 --> ⊢ 2 * (‖v‖ / sr e v ^ 2) - 3 * b ≤ ((∑ i, sr e v ^ 2) * (1 + b * sr e v) - ‖v‖ ^ 2 * (1 + 2 * b * sr e v)) / (sr e v ^ 3 * (1 + b * sr e v) ^ 2)
 simp only [Fin.sum_univ_three]
 --> ⊢ 2 * (‖v‖ / sr e v ^ 2) - 3 * b ≤ ((sr e v ^ 2 + sr e v ^ 2 + sr e v ^ 2) * (1 + b * sr e v) - ‖v‖ ^ 2 * (1 + 2 * b * sr e v)) / (sr e v ^ 3 * (1 + b * sr e v) ^ 2)
 generalize sr e v=s at *
 --> s : ℝ;  p : 0 < s;  q : ‖v‖ ≤ s;  r : s ^ 2 = ‖v‖ ^ 2 + e
 --> ⊢ 2 * (‖v‖ / s ^ 2) - 3 * b ≤ ((s ^ 2 + s ^ 2 + s ^ 2) * (1 + b * s) - ‖v‖ ^ 2 * (1 + 2 * b * s)) / (s ^ 3 * (1 + b * s) ^ 2)
 calc _ ≤ 2*(s/s^2)-3*b := by gcongr
  _ ≤ ((s^2+s^2+s^2)*(1+b*s)-s^2*(1+2*b*s))/(s^3*(1+b*s)^2) := by
   field_simp
   --> ⊢ (2 - s * 3 * b) * (1 + s * b) ^ 2 ≤ (1 + 1 + 1) * (1 + s * b) - (1 + 2 * s * b)
   nlinarith [sq_nonneg (b*s),show 0≤(b*s)^3 by positivity]
  _ ≤ _ := by gcongr
lemma fb {n} (z : Fin n → ℝ) (hz : ∀ a,0≤z a) (v : Fin n → Space) (M : ℝ) (m : ∑ a,z a/(1+b*‖v a‖)≤M) : ∑ k,(∑ a,z a*ff b e (v a) k)^2≤M^2 := by
 have q : ‖∑ a,(z a/(sr e (v a)*(1+b*sr e (v a)))) • v a‖≤M := by
  refine (norm_sum_le_of_le _ fun a _ => ?_).trans m
  --> a : Fin n;  x✝ : a ∈ Finset.univ
  --> ⊢ ‖(z a / (sr e (v a) * (1 + b * sr e (v a)))) • v a‖ ≤ z a / (1 + b * ‖v a‖)
  obtain ⟨p,q,_⟩ := sp hb he (v a)
  --> p : 0 < sr e (v a);  q : ‖v a‖ ≤ sr e (v a);  right✝ : sr e (v a) ^ 2 = ‖v a‖ ^ 2 + e
  have := hz a
  --> this : 0 ≤ z a
  rw [norm_smul,Real.norm_of_nonneg (by positivity)]
  --> ⊢ z a / (sr e (v a) * (1 + b * sr e (v a))) * ‖v a‖ ≤ z a / (1 + b * ‖v a‖)
  calc _ ≤ z a/(sr e (v a)*(1+b*‖v a‖))*sr e (v a) := by gcongr
   _ = _ := by field_simp
 refine le_trans (le_of_eq ?_) (pow_le_pow_left₀ (norm_nonneg _) q 2)
 --> ⊢ ∑ k, (∑ a, z a * ff b e (v a) k) ^ 2 = ‖∑ a, (z a / (sr e (v a) * (1 + b * sr e (v a)))) • v a‖ ^ 2
 rw [ns]; /-> ⊢ … = ∑ k, (∑ a, …).ofLp k ^ 2 -/ simp [ff,div_mul_eq_mul_div,mul_div_assoc']
end
lemma fat (f : ℕ → X → ℝ) (g : X → ℝ) (C : ℝ) (i : ∀ n,Integrable (f n)) (p : ∀ n x,0≤f n x) (t : ∀ x,Tendsto (f · x) atTop (𝓝 (g x))) (b : ∀ n,∫ x,f n x≤C) : Integrable g ∧ ∫ x,g x≤C := …  -- left out, as it's proved elsewhere
lemma ms {α} {ψ : X → ℝ} (s : Finset α) {f : α → X → ℝ} {c : α → ℝ} (q : ∀ a∈s,II (f a) ψ ∧ mean (f a) ψ≤c a) : II (fun x => ∑ a∈s,f a x) ψ ∧ mean (fun x => ∑ a∈s,f a x) ψ≤∑ a∈s,c a := by
 simp only [II,mean,Finset.sum_mul] at *
 --> q : ∀ a ∈ s, Integrable (fun x => f a x * ψ x ^ 2) volume ∧ ∫ (x : Fin 29 → Space), f a x * ψ x ^ 2 ≤ c a
 --> ⊢ Integrable (fun x => ∑ i ∈ s, f i x * ψ x ^ 2) volume ∧ ∫ (x : Fin 29 → Space), ∑ i ∈ s, f i x * ψ x ^ 2 ≤ ∑ a ∈ s, c a
 rw [integral_finset_sum _ fun a m => (q a m).1]
 --> ⊢ Integrable (fun x => ∑ i ∈ s, f i x * ψ x ^ 2) volume ∧ ∑ i ∈ s, ∫ (a : X), f i a * ψ a ^ 2 ≤ ∑ a ∈ s, c a
 exact ⟨integrable_finset_sum _ fun a m => (q a m).1,Finset.sum_le_sum fun a m => (q a m).2⟩
def ZZ : Fin 7 → ℚ := ![6,6,8,6,1,1,1]
def RR : Fin 7 → Space := ![!₂[-0.004, -0.377, -3.438],!₂[0, 0.284, -1.264],!₂[-0.007, 1.019, 1.056],!₂[0.062, -0.696, 2.959],!₂[-0.001, -0.843, -5.359],!₂[-0.122, -2.677, 2.567],!₂[-0.17, 0.102, 4.802]]
def DD : Fin 7 → Fin 7 → ℚ := ![![0.0, 2.272, 4.705, 6.405, 1.976, 6.431, 8.255], ![2.272, 0.0, 2.433, 4.335, 4.247, 4.843, 6.071], ![4.705, 2.433, 0.0, 2.562, 6.679, 3.994, 3.86], ![6.405, 4.335, 2.562, 0.0, 8.319, 2.027, 2.021], ![1.976, 4.247, 6.679, 8.319, 0.0, 8.136, 10.206], ![6.431, 4.843, 3.994, 2.027, 8.136, 0.0, 3.566], ![8.255, 6.071, 3.86, 2.021, 10.206, 3.566, 0.0]]
lemma z0 (a) : (0:ℝ)≤ZZ a := by exact_mod_cast (by decide +kernel : ∀ a,0≤ZZ a) a
lemma zs : ∑ a,(ZZ a:ℝ)=29 := by exact_mod_cast (by decide +kernel : ∑ a,ZZ a=29)
lemma ds (a b) : (DD a b:ℝ)≤‖RR a-RR b‖ := by
 apply le_of_sq_le_sq _ (norm_nonneg _)
 rw [ns]
 fin_cases a <;> fin_cases b <;> simp [DD,RR,Fin.sum_univ_three] <;> norm_num
lemma geo (y : Space) : ∑ a,(ZZ a:ℝ)/(1+1.5*‖y-RR a‖)≤ 11.657 := by
 obtain ⟨a,m⟩ := Finite.exists_min fun a => ‖y-RR a‖
 --> a : Fin 7;  m : ∀ (x : Fin 7), ‖y - RR a‖ ≤ ‖y - RR x‖
 have k (l u : ℚ) (c : 0≤l ∧ ∀ a,∑ b,ZZ b/(1+1.5*max l (DD a b-u))≤ 11.657) (p : (l:ℝ)≤‖y-RR a‖) (n : ¬ ∑ a,(ZZ a:ℝ)/(1+1.5*‖y-RR a‖)≤ 11.657) : (u:ℝ)≤‖y-RR a‖ := by
  by_contra w
  --> w : ¬↑u ≤ ‖y - RR a‖  ⊢ False
  have q := (Rat.cast_le (K:=ℝ)).2 (c.2 a)
  --> q : ↑(∑ b, ZZ b / (1 + 1.5 * max l (DD a b - u))) ≤ ↑11.657
  have l0 : (0:ℝ)≤l := by exact_mod_cast c.1
  push_cast at q
  --> q : ∑ x, ↑(ZZ x) / (1 + 1.5 * max (↑l) (↑(DD a x) - ↑u)) ≤ 11.657
  refine n (le_trans (Finset.sum_le_sum fun b _ => ?_) q)
  --> b : Fin 7;  x✝ : b ∈ Finset.univ
  --> ⊢ ↑(ZZ b) / (1 + 1.5 * ‖y - RR b‖) ≤ ↑(ZZ b) / (1 + 1.5 * max (↑l) (↑(DD a b) - ↑u))
  have := z0 b
  --> this : 0 ≤ ↑(ZZ b)
  have t := dist_triangle_left (RR a) (RR b) y
  --> t : dist (RR a) (RR b) ≤ dist y (RR a) + dist y (RR b)
  simp only [dist_eq_norm] at t
  --> t : ‖RR a - RR b‖ ≤ ‖y - RR a‖ + ‖y - RR b‖
  gcongr
  --> ⊢ max (↑l) (↑(DD a b) - ↑u) ≤ ‖y - RR b‖
  exact max_le (p.trans (m b)) (by linarith [ds a b])
 by_contra n
 --> n : ¬∑ a, ↑(ZZ a) / (1 + 1.5 * ‖y - RR a‖) ≤ 11.657  ⊢ False
 have p : ((0:ℚ):ℝ)≤‖y-RR a‖ := by simp
 have p := k 0 0.001 (by decide +kernel) p n
 --> p : ↑1e-3 ≤ ‖y - RR a‖
 have p := k 0.001 0.01 (by decide +kernel) p n
 --> p : ↑1e-2 ≤ ‖y - RR a‖
 have p := k 0.01 0.05 (by decide +kernel) p n
 --> p : ↑5e-2 ≤ ‖y - RR a‖
 have p := k 0.05 0.2 (by decide +kernel) p n
 --> p : ↑0.2 ≤ ‖y - RR a‖
 have p := k 0.2 0.4 (by decide +kernel) p n
 --> p : ↑0.4 ≤ ‖y - RR a‖
 have p := k 0.4 0.6 (by decide +kernel) p n
 --> p : ↑0.6 ≤ ‖y - RR a‖
 have p := k 0.6 0.8 (by decide +kernel) p n
 --> p : ↑0.8 ≤ ‖y - RR a‖
 have p := k 0.8 1 (by decide +kernel) p n
 --> p : ↑1 ≤ ‖y - RR a‖
 apply n
 --> ⊢ ∑ a, ↑(ZZ a) / (1 + 1.5 * ‖y - RR a‖) ≤ 11.657
 calc _ ≤ ∑ b,(ZZ b:ℝ)/(1+1.5*((1:ℚ):ℝ)) := Finset.sum_le_sum fun b _ => by have := z0 b; have := p.trans (m b); /-> b : Fin 7;  x✝ : b ∈ Finset.univ;  this✝ : 0 ≤ ↑(ZZ b);  this : ↑1 ≤ ‖y - RR b‖  ⊢ ↑(ZZ b) / (1 + 1.5 * ‖y - RR b‖) ≤ ↑(ZZ b) / (1 + 1.5 * ↑1) -/ gcongr
  _ ≤ _ := by rw [←Finset.sum_div,zs]; /-> ⊢ 29 / (1 + 1.5 * ↑1) ≤ 11.657 -/ norm_num
def AA (x : X) := ∑ i,∑ a,(ZZ a:ℝ)/‖x i-RR a‖
abbrev VV : X → ℝ := pairSum fun r => 1/r
section
variable {ψ : X → ℝ} (h : SS.IsState ψ)
include h
lemma key {n} (i) (z : Fin n → ℝ) (hz : ∀ a,0≤z a) (v : Fin n → X → Space) (c : ∀ a,Continuous (v a))
 (l : ∀ a x k (t:ℝ),v a (x+t • ee i k)=v a x+t • EuclideanSpace.single k 1) (b M : ℝ) (hb : 0≤b)
 (m : ∀ x,∑ a,z a/(1+b*‖v a x‖)≤M) :
 II (fun x => ∑ a,z a/‖v a x‖) ψ ∧ mean (fun x => ∑ a,z a/‖v a x‖) ψ≤TT ψ i+((∑ a,z a)*(3*b)+M^2)/2 := by
 let g (e:ℝ) (x) := ∑ a,z a*(‖v a x‖/(‖v a x‖^2+e))
 have cg (e) (he:0<e) : Continuous (g e) := continuous_finset_sum _ fun a _ => continuous_const.mul ((c a).norm.div (by fun_prop) fun x => by positivity)
 let C := (∑ a,z a)*(3*b)+M^2
 have B (e) (he:0<e) : ∫ x,g e x*ψ x^2≤TT ψ i+C/2 := by
  let F (k x) := ∑ a,z a*ff b e (v a x) k
  let D (k x) := ∑ a,z a*dd b e (v a x) k
  have f (k) : Continuous (F k) := continuous_finset_sum _ fun a _ => continuous_const.mul ((cf hb he k).1.comp (c a))
  have d (k) : Continuous (D k) := continuous_finset_sum _ fun a _ => continuous_const.mul ((cf hb he k).2.comp (c a))
  obtain ⟨p,q⟩ := ms (ψ:=ψ) Finset.univ (f:=fun k x => D k x-F k x^2) fun k _ => ⟨iq h ((d k).sub ((f k).pow 2)),ibp h _ _ (ee i k) (f k) (d k) fun x => by
   --> k : Fin 3;  x✝ : k ∈ Finset.univ;  x : X  ⊢ HasLineDerivAt ℝ (F k) (D k x) x (ee i k)
   simp only [HasLineDerivAt,F,l]
   --> ⊢ HasDerivAt (fun t => ∑ x_1, z x_1 * ff b e (v x_1 x + t • EuclideanSpace.single k 1) k) (D k x) 0
   exact HasDerivAt.fun_sum fun a _ => (df hb he _ k).const_mul _⟩
  --> p : II (fun x => ∑ a, (D a x - F a x ^ 2)) ψ
  --> q : mean (fun x => ∑ a, (D a x - F a x ^ 2)) ψ ≤ ∑ a, ∫ (x : X), (fderiv ℝ ψ x) (ee i a) ^ 2
  have r := integral_mono ((iq h (cg e he)).const_mul 2) (Integrable.add p (iq h (continuous_const (y:=C)))) (fun x => by
   --> x : X
   --> ⊢ 2 * (g e x * ψ x ^ 2) ≤ ((fun x => (fun x => ∑ a, (D a x - F a x ^ 2)) x * ψ x ^ 2) + fun x => C * ψ x ^ 2) x
   have u := fb hb he z hz (v · x) M (m x)
   --> u : ∑ k, (∑ a, z a * ff b e (v a x) k) ^ 2 ≤ M ^ 2
   have w : 2*g e x-(∑ a,z a)*(3*b)≤∑ k,D k x := by
    simp only [g,D]
    --> ⊢ 2 * ∑ a, z a * (‖v a x‖ / (‖v a x‖ ^ 2 + e)) - (∑ a, z a) * (3 * b) ≤ ∑ x_1, ∑ a, z a * dd b e (v a x) x_1
    rw [Finset.sum_comm,Finset.mul_sum,Finset.sum_mul,←Finset.sum_sub_distrib]
    --> ⊢ ∑ x_1, (2 * (z x_1 * (‖v x_1 x‖ / (‖v x_1 x‖ ^ 2 + e))) - z x_1 * (3 * b)) ≤ ∑ y, ∑ x_1, z y * dd b e (v y x) x_1
    refine Finset.sum_le_sum fun a _ => ?_
    --> a : Fin n;  x✝ : a ∈ Finset.univ
    --> ⊢ 2 * (z a * (‖v a x‖ / (‖v a x‖ ^ 2 + e))) - z a * (3 * b) ≤ ∑ x_1, z a * dd b e (v a x) x_1
    rw [←Finset.mul_sum]; /-> ⊢ 2 * (z a * (‖v a x‖ / (‖v a x‖ ^ 2 + e))) - z a * (3 * b) ≤ z a * ∑ i, dd b e (v a x) i -/ nlinarith [dv hb he (v a x),hz a]
   simp only [Pi.add_apply,←mul_assoc,←add_mul,Finset.sum_sub_distrib]
   --> ⊢ 2 * g e x * ψ x ^ 2 ≤ (∑ x_1, D x_1 x - ∑ x_1, F x_1 x ^ 2 + C) * ψ x ^ 2
   refine mul_le_mul_of_nonneg_right ?_ (sq_nonneg _)
   --> ⊢ 2 * g e x ≤ ∑ x_1, D x_1 x - ∑ x_1, F x_1 x ^ 2 + C
   simp only [F,C]; /-> ⊢ 2 * g e x ≤ ∑ x_1, D x_1 x - ∑ x_1, (∑ a, z a * ff b e (v a x) x_1) ^ 2 + ((∑ a, z a) * (3 * b) + M ^ 2) -/ linarith)
  --> r : ∫ (x : X), 2 * (g e x * ψ x ^ 2) ≤ ∫ (x : X), ((fun x => (fun x => ∑ a, (D a x - F a x ^ 2)) x * ψ x ^ 2) + fun x => C * ψ x ^ 2) x
  rw [integral_add' p (iq h continuous_const),mc h,integral_const_mul] at r
  --> r : 2 * ∫ (a : X), g e a * ψ a ^ 2 ≤ (∫ (a : X), (fun x => ∑ a, (D a x - F a x ^ 2)) a * ψ a ^ 2) + C
  simp only [TT,←Finset.sum_div,mean] at q r ⊢
  --> q : ∫ (x : Fin 29 → Space), (∑ a, (D a x - F a x ^ 2)) * ψ x ^ 2 ≤ ∑ a, ∫ (x : X), (fderiv ℝ ψ x) (ee i a) ^ 2
  --> r : 2 * ∫ (a : X), g e a * ψ a ^ 2 ≤ (∫ (a : X), (∑ a_1, (D a_1 a - F a_1 a ^ 2)) * ψ a ^ 2) + C
  --> ⊢ ∫ (x : X), g e x * ψ x ^ 2 ≤ (∑ i_1, ∫ (x : X), (fderiv ℝ ψ x) (ee i i_1) ^ 2) / 2 + C / 2
  linarith
 refine fat (fun n x => g (1/(n+1)) x*ψ x^2) _ _ (fun n => iq h (cg _ (by positivity))) (fun n x => mul_nonneg (Finset.sum_nonneg fun a _ => mul_nonneg (hz a) (by positivity)) (sq_nonneg _)) (fun x => ?_) (fun n => B _ (by positivity))
 --> x : X
 --> ⊢ Tendsto (fun x_1 => g (1 / (↑x_1 + 1)) x * ψ x ^ 2) atTop (𝓝 ((fun x => ∑ a, z a / ‖v a x‖) x * ψ x ^ 2))
 refine (tendsto_finset_sum _ fun a _ => ?_).mul_const _
 --> a : Fin n;  x✝ : a ∈ Finset.univ
 --> ⊢ Tendsto (fun x_1 => z a * (‖v a x‖ / (‖v a x‖ ^ 2 + 1 / (↑x_1 + 1)))) atTop (𝓝 (z a / ‖v a x‖))
 generalize ‖v a x‖=r
 --> r : ℝ  ⊢ Tendsto (fun x => z a * (r / (r ^ 2 + 1 / (↑x + 1)))) atTop (𝓝 (z a / r))
 by_cases o : r=0
 --> o : r = 0
 · simp [o]
 --> o : ¬r = 0
 rw [show z a/r=z a*(r/(r^2+0)) by rw [add_zero]; /-> ⊢ z a / r = z a * (r / r ^ 2) -/ field_simp]
 --> ⊢ Tendsto (fun x => z a * (r / (r ^ 2 + 1 / (↑x + 1)))) atTop (𝓝 (z a * (r / (r ^ 2 + 0))))
 exact (tendsto_const_nhds.div (tendsto_one_div_add_atTop_nhds_zero_nat.const_add _) (by simpa)).const_mul _
omit h in
lemma un {f : X → ℝ} {t C : ℝ} (p : 0<t) (q : II (fun x => t*f x) ψ ∧ mean (fun x => t*f x) ψ≤C) : II f ψ ∧ mean f ψ≤C/t := by
 simp only [II,mean,mul_assoc,integral_const_mul] at *
 --> q : Integrable (fun x => t * (f x * ψ x ^ 2)) volume ∧ t * ∫ (a : Fin 29 → Space), f a * ψ a ^ 2 ≤ C
 --> ⊢ Integrable (fun x => f x * ψ x ^ 2) volume ∧ ∫ (x : Fin 29 → Space), f x * ψ x ^ 2 ≤ C / t
 exact ⟨(integrable_const_mul_iff p.ne'.isUnit _).1 q.1,(le_div_iff₀' p).2 q.2⟩
lemma one (i) (R : X → Space) (c : Continuous R) (l : ∀ x k (t:ℝ),R (x+t • ee i k)=R x) : II (fun x => 1/‖x i-R x‖) ψ ∧ mean (fun x => 1/‖x i-R x‖) ψ≤(TT ψ i+28^2/2)/28 := by
 apply un (by norm_num)
 --> ⊢ II (fun x => 28 * (1 / ‖x i - R x‖)) ψ ∧ mean (fun x => 28 * (1 / ‖x i - R x‖)) ψ ≤ TT ψ i + 28 ^ 2 / 2
 simpa [div_eq_mul_inv] using key h (n:=1) i (fun _ => 28) (by norm_num) (fun _ x => x i-R x) (by fun_prop) (by intros; simp only [l]; simp [ee]; abel) 0 28 le_rfl (by simp)
lemma att (t : ℝ) (p : 0<t) : II AA ψ ∧ mean AA ψ≤((∑ i,TT ψ i)+29*((t*29*(3*1.5)+(t*11.657)^2)/2))/t := by
 apply un p
 --> ⊢ II (fun x => t * AA x) ψ ∧ mean (fun x => t * AA x) ψ ≤ ∑ i, TT ψ i + …
 have q := ms Finset.univ fun i _ => key h i (fun a => t*ZZ a) (fun a => mul_nonneg p.le (z0 a)) (fun a x => x i-RR a) (by fun_prop) (by intros; simp [ee]; abel) 1.5 (t*11.657) (by norm_num) (fun x => by
  --> i : Fin 29;  x✝ : i ∈ Finset.univ;  x : X  ⊢ ∑ a, t * ↑(ZZ a) / (1 + 1.5 * ‖x i - RR a‖) ≤ t * 11.657
  simp only [mul_div_assoc,←Finset.mul_sum]; /-> ⊢ t * ∑ i_1, ↑(ZZ i_1) / (1 + 1.5 * ‖x i - RR i_1‖) ≤ t * 11.657 -/ exact mul_le_mul_of_nonneg_left (geo _) p.le)
 --> q : II (fun x => ∑ a, ∑ a_1, t * ↑(ZZ a_1) / ‖x a - RR a_1‖) ψ ∧ mean (fun x => ∑ a, ∑ a_1, t * ↑(ZZ a_1) / ‖x a - RR a_1‖) ψ ≤ ∑ a, (TT ψ a + ((∑ a, t * ↑(ZZ a)) * (3 * 1.5) + (t * 11.657) ^ 2) / 2)
 simpa only [AA,mul_div_assoc,←Finset.mul_sum,zs,Finset.sum_add_distrib,Finset.sum_const,Finset.card_fin,nsmul_eq_mul,Nat.cast_ofNat] using q
lemma en : SS.energy ψ=(∑ i,TT ψ i)+mean VV ψ-mean AA ψ+nuclearRepulsion nuclei := by
 have a := (att h 1 one_pos).1
 --> a : II AA ψ
 have v : II VV ψ := (ms Finset.univ fun i _ => ms (Finset.Iio i) fun j m => one h i (fun x => x j) (by fun_prop) (by intros; simp [ee,(Finset.mem_Iio.1 m).ne])).1
 have j (i) := integrable_finset_sum Finset.univ fun k _ => (id2 h (ee i k)).div_const 2
 --> j : ∀ (i : Fin 29), Integrable (fun a => ∑ i_1, (fderiv ℝ ψ a) (ee i i_1) ^ 2 / 2) volume
 have k := integrable_finset_sum Finset.univ fun i _ => j i
 --> k : Integrable (fun a => ∑ i, ∑ i_1, (fderiv ℝ ψ a) (ee i i_1) ^ 2 / 2) volume
 unfold II at a v
 --> a : Integrable (fun x => AA x * ψ x ^ 2) volume;  v : Integrable (fun x => VV x * ψ x ^ 2) volume
 have q := integral_add' ((k.add v).sub a) (iq h (continuous_const (y:=nuclearRepulsion nuclei)))
 --> q : ∫ (a : X), ((((fun a => ∑ i, ∑ i_1, (fderiv ℝ ψ a) (ee i i_1) ^ 2 / 2) + fun x => VV x * ψ x ^ 2) - fun x => AA x * ψ x ^ 2) + fun x => nuclearRepulsion nuclei * ψ x ^ 2) a = (∫ (a : X), (((fun a => ∑ i, ∑ i_1, (fderiv ℝ ψ a) (ee i i_1) ^ 2 / 2) + fun x => VV x * ψ x ^ 2) - fun x => AA x * ψ x ^ 2) a) + ∫ (a : X), nuclearRepulsion nuclei * ψ a ^ 2
 rw [integral_sub' (k.add v) a,integral_add' k v,mc h,integral_finset_sum _ fun i _ => j i] at q
 --> q : … = (((∑ i, ∫ (a : X), …) + ∫ (a : X), VV a * ψ a ^ 2) - ∫ (a : X), AA a * ψ a ^ 2) + nuclearRepulsion nuclei
 simp only [fun i => integral_finset_sum Finset.univ fun k _ => (id2 h (ee i k)).div_const 2,integral_div] at q
 --> q : … = ((∑ x, ∑ x_1, (∫ (a : X), (fderiv ℝ ψ a) (ee x x_1) ^ 2) / 2 + ∫ (x : X), VV x * ψ x ^ 2) - ∫ (x : X), AA x * ψ x ^ 2) + nuclearRepulsion nuclei
 refine Eq.trans (integral_congr_ae (.of_forall fun x => ?_)) q
 --> x : Fin 29 → Space
 --> ⊢ (fun x => kinetic SS.mass ψ x + SS.potential x * ψ x ^ 2) x = ((((fun a => ∑ i, ∑ i_1, (fderiv ℝ ψ a) (ee i i_1) ^ 2 / 2) + fun x => VV x * ψ x ^ 2) - fun x => AA x * ψ x ^ 2) + fun x => nuclearRepulsion nuclei * ψ x ^ 2) x
 have w (y : Space) : (nuclei.map fun n => n.1/‖y-n.2‖).sum=∑ a,(ZZ a:ℝ)/‖y-RR a‖ := by simp [nuclei,ZZ,RR,Fin.sum_univ_succ]
 simp only [SS,molecule,kinetic,coulomb,w,Pi.add_apply,Pi.sub_apply,VV,AA,pairSum,ee,mul_one,Finset.sum_sub_distrib]
 --> ⊢ ∑ x_1, ∑ x_2, (fderiv ℝ ψ x) (Pi.single x_1 (EuclideanSpace.single x_2 1)) ^ 2 / 2 + (∑ x_1, ∑ j < x_1, 1 / ‖x x_1 - x j‖ - ∑ x_1, ∑ a, ↑(ZZ a) / ‖x x_1 - RR a‖ + nuclearRepulsion nuclei) * ψ x ^ 2 = ∑ i, ∑ i_1, (fderiv ℝ ψ x) (Pi.single i (EuclideanSpace.single i_1 1)) ^ 2 / 2 + (∑ x_1, ∑ j < x_1, 1 / ‖x x_1 - x j‖) * ψ x ^ 2 - (∑ x_1, ∑ a, ↑(ZZ a) / ‖x x_1 - RR a‖) * ψ x ^ 2 + nuclearRepulsion nuclei * ψ x ^ 2
 ring
lemma pos : 0≤ mean VV ψ ∧ 0≤ mean AA ψ ∧ 0≤directEnergy ψ := by
 unfold directEnergy mean VV pairSum AA
 --> ⊢ 0 ≤ ∫ (x : Fin 29 → Space), (∑ i, ∑ j < i, (fun r => 1 / r) ‖x i - x j‖) * ψ x ^ 2 ∧ 0 ≤ ∫ (x : Fin 29 → Space), (∑ i, ∑ a, ↑(ZZ a) / ‖x i - RR a‖) * ψ x ^ 2 ∧ 0 ≤ (∫ (x : Fin 29 → Space), (fun x => ∫ (x_1 : Fin 29 → Space), (fun y => ∑ i, ∑ j, 1 / ‖x i - y j‖) x_1 * ψ x_1 ^ 2) x * ψ x ^ 2) / 2
 exact ⟨by positivity,integral_nonneg fun x => mul_nonneg (Finset.sum_nonneg fun i _ => Finset.sum_nonneg fun a _ => div_nonneg (z0 a) (norm_nonneg _)) (sq_nonneg _),by positivity⟩
lemma dir : directEnergy ψ≤29*(((∑ i,TT ψ i)+29*(28^2/2))/28)/2 := by
 refine div_le_div_of_nonneg_right ?_ (by norm_num)
 --> ⊢ mean (fun x => mean (fun y => ∑ i, ∑ j, 1 / ‖x i - y j‖) ψ) ψ ≤ 29 * ((∑ i, TT ψ i + 29 * (28 ^ 2 / 2)) / 28)
 refine le_trans (integral_mono_of_nonneg (.of_forall fun x => by simp only [mean,Pi.zero_apply]; positivity) (iq h continuous_const) (.of_forall fun x => ?_)) (mc h _).le
 --> x : Fin 29 → Space  ⊢ (fun x => … x * ψ x ^ 2) x ≤ (fun x => … * ψ x ^ 2) x
 refine mul_le_mul_of_nonneg_right ?_ (sq_nonneg _)
 --> ⊢ (fun x => mean (fun y => ∑ i, ∑ j, 1 / ‖x i - y j‖) ψ) x ≤ 29 * ((∑ i, TT ψ i + 29 * (28 ^ 2 / 2)) / 28)
 have q := (ms Finset.univ fun i _ => ms Finset.univ fun j _ => one h j (fun _ => x i) continuous_const (by simp)).2
 --> q : mean (fun x_1 => ∑ a, ∑ a_1, 1 / ‖x_1 a_1 - x a‖) ψ ≤ ∑ a, ∑ a, (TT ψ a + 28 ^ 2 / 2) / 28
 simp only [norm_sub_rev (x _)]
 --> ⊢ mean (fun y => ∑ x_1, ∑ x_2, 1 / ‖y x_2 - x x_1‖) ψ ≤ 29 * ((∑ i, TT ψ i + 29 * (28 ^ 2 / 2)) / 28)
 refine q.trans ?_
 --> ⊢ ∑ a, ∑ a, (TT ψ a + 28 ^ 2 / 2) / 28 ≤ 29 * ((∑ i, TT ψ i + 29 * (28 ^ 2 / 2)) / 28)
 simp only [←Finset.sum_div,Finset.sum_add_distrib,Finset.sum_const,Finset.card_fin,nsmul_eq_mul,Nat.cast_ofNat]
 --> ⊢ (29 * ∑ x, TT ψ x + 29 * (29 * 28 ^ 2) / 2) / 28 ≤ 29 * ((∑ x, TT ψ x + 29 * (28 ^ 2 / 2)) / 28)
 linarith
lemma sc (c : ℝ) (p : 0<c) : ∃ φ,SS.IsState φ ∧ SS.energy φ≤c^2*(∑ i,TT ψ i)+c*mean VV ψ+nuclearRepulsion nuclei := by
 obtain ⟨a,I⟩ : ∃ a:ℝ,∀ f:X → ℝ,∫ x,a^2*f (c • x)=∫ x,f x := by
  refine ⟨√(c^Module.finrank ℝ X),fun f => ?_⟩
  --> f : X → ℝ  ⊢ ∫ (x : X), √(c ^ Module.finrank ℝ X) ^ 2 * f (c • x) = ∫ (x : X), f x
  rw [integral_const_mul,Measure.integral_comp_smul_of_nonneg volume f c (hR:=p.le),Real.sq_sqrt (by positivity),smul_eq_mul]
  --> ⊢ c ^ Module.finrank ℝ X * ((c ^ Module.finrank ℝ X)⁻¹ * ∫ (x : X), f x) = ∫ (x : X), f x
  field_simp
 let φ := fun x => a*ψ (c • x)
 have s : SS.IsState φ := by
  refine ⟨contDiff_const.mul (h.1.comp (contDiff_const_smul c)),(h.2.1.comp_smul p.ne').mul_left,fun i j n u x => ?_,?_⟩
  --> i j : Fin 29;  n : i ≠ j;  u : ↑i < 15 ↔ ↑j < 15;  x : Fin 29 → Space
  --> ⊢ φ (x ∘ ⇑(Equiv.swap i j)) = -φ x
  · exact (congrArg (a*·) (h.2.2.1 i j n u (c • x))).trans (mul_neg _ _)
  --> ⊢ ∫ (x : Fin 29 → Space), φ x ^ 2 = 1
  · simp only [φ,mul_pow]; /-> ⊢ ∫ (x : Fin 29 → Space), a ^ 2 * ψ (c • x) ^ 2 = 1 -/ exact (I fun x => ψ x^2).trans h.2.2.2
 have d (x v) : fderiv ℝ φ x v=c*(a*fderiv ℝ ψ (c • x) v) := by
  have q : HasFDerivAt φ _ x := ((h.1.differentiable (by simp) (c • x)).hasFDerivAt.comp x ((hasFDerivAt_id (𝕜:=ℝ) x).const_smul c)).const_mul a
  --> q : HasFDerivAt φ (a • fderiv ℝ ψ (c • x) ∘SL (c • ContinuousLinearMap.id ℝ X)) x
  rw [q.fderiv]; simp; /-> ⊢ a * (c * (fderiv ℝ ψ (c • x)) v) = c * (a * (fderiv ℝ ψ (c • x)) v) -/ ring
 have t (i) : TT φ i=c^2*TT ψ i := by
  simp only [TT,Finset.mul_sum,d,mul_pow]
  --> ⊢ ∑ x, (∫ (x_1 : X), c ^ 2 * (a ^ 2 * (fderiv ℝ ψ (c • x_1)) (ee i x) ^ 2)) / 2 = ∑ i_1, c ^ 2 * ((∫ (x : X), (fderiv ℝ ψ x) (ee i i_1) ^ 2) / 2)
  refine Finset.sum_congr rfl fun k _ => ?_
  --> k : Fin 3;  x✝ : k ∈ Finset.univ
  --> ⊢ (∫ (x : X), c ^ 2 * (a ^ 2 * (fderiv ℝ ψ (c • x)) (ee i k) ^ 2)) / 2 = c ^ 2 * ((∫ (x : X), (fderiv ℝ ψ x) (ee i k) ^ 2) / 2)
  rw [integral_const_mul,I fun x => fderiv ℝ ψ x (ee i k)^2]; /-> ⊢ (c ^ 2 * ∫ (x : X), (fderiv ℝ ψ x) (ee i k) ^ 2) / 2 = c ^ 2 * ((∫ (x : X), (fderiv ℝ ψ x) (ee i k) ^ 2) / 2) -/ ring
 have v : mean VV φ=c*mean VV ψ := by
  unfold mean
  --> ⊢ ∫ (x : Fin 29 → Space), VV x * φ x ^ 2 = c * ∫ (x : Fin 29 → Space), VV x * ψ x ^ 2
  rw [←I fun x => VV x*ψ x^2,←integral_const_mul]
  --> ⊢ ∫ (x : Fin 29 → Space), VV x * φ x ^ 2 = ∫ (a_1 : X), c * (a ^ 2 * (VV (c • a_1) * ψ (c • a_1) ^ 2))
  refine integral_congr_ae (.of_forall fun x => ?_)
  --> x : Fin 29 → Space
  --> ⊢ (fun x => VV x * φ x ^ 2) x = (fun a_1 => c * (a ^ 2 * (VV (c • a_1) * ψ (c • a_1) ^ 2))) x
  have w : VV (c • x)=VV x/c := by simp only [VV,pairSum,Pi.smul_apply,←smul_sub,norm_smul,Real.norm_of_nonneg p.le,Finset.sum_div,div_div,mul_comm]
  simp only [w,φ]; /-> ⊢ VV x * (a * ψ (c • x)) ^ 2 = c * (a ^ 2 * (VV x / c * ψ (c • x) ^ 2)) -/ field_simp
 refine ⟨φ,s,?_⟩
 --> ⊢ SS.energy φ ≤ c ^ 2 * ∑ i, TT ψ i + c * mean VV ψ + nuclearRepulsion nuclei
 simp only [en s,t,v,←Finset.mul_sum]; /-> ⊢ c ^ 2 * ∑ i, TT ψ i + c * mean VV ψ - mean AA φ + nuclearRepulsion nuclei ≤ … -/ linarith [(pos s).2.1]
end
lemma ex : ∃ ψ,SS.IsState ψ := …  -- left out, as it's proved elsewhere
lemma gr : SS.groundEnergy≤nuclearRepulsion nuclei := …  -- left out, as it's proved elsewhere
lemma fin {ψ} (h : SS.IsState ψ) (e : SS.energy ψ≤SS.groundEnergy+0.001) : -11765.21≤ mean VV ψ-directEnergy ψ ∧ mean VV ψ-directEnergy ψ≤ 3862.60-0.001 := by
 obtain ⟨a,b,c⟩ := pos h
 --> a : 0 ≤ mean VV ψ;  b : 0 ≤ mean AA ψ;  c : 0 ≤ directEnergy ψ
 have p := (att h 1 one_pos).2
 --> p : mean AA ψ ≤ (∑ i, TT ψ i + 29 * ((1 * 29 * (3 * 1.5) + (1 * 11.657) ^ 2) / 2)) / 1
 have q := (att h (12/5) (by norm_num)).2
 --> q : mean AA ψ ≤ (∑ i, TT ψ i + 29 * ((12 / 5 * 29 * (3 * 1.5) + (12 / 5 * 11.657) ^ 2) / 2)) / (12 / 5)
 have r := dir h
 --> r : directEnergy ψ ≤ 29 * ((∑ i, TT ψ i + 29 * (28 ^ 2 / 2)) / 28) / 2
 constructor <;> linarith [en h,gr]
theorem main : Facts → Claim (-11765.21) ∧ ¬Claim (3862.60) := by
 intro _
 --> a✝ : Facts
 let A := {a:ℝ | ∃ ε>0,∀ ψ,SS.IsState ψ → SS.energy ψ≤SS.groundEnergy+ε → a≤ mean VV ψ-directEnergy ψ}
 have m : (-11765.21:ℝ)∈A := ⟨0.001,by norm_num,fun _ h e => (fin h e).1⟩
 have u : ∀ a∈A,a≤ 3862.60-0.001 := by
  rintro a ⟨e,p,q⟩
  --> a e : ℝ;  p : e > 0
  --> q : ∀ (ψ : (Fin 29 → Space) → ℝ), SS.IsState ψ → SS.energy ψ ≤ SS.groundEnergy + e → a ≤ mean VV ψ - directEnergy ψ
  obtain ⟨_,⟨f,s,rfl⟩,l⟩ := Real.lt_sInf_add_pos (Set.Nonempty.image SS.energy (s:={ψ | SS.IsState ψ}) ex) (lt_min p (by norm_num : (0:ℝ)<0.001))
  --> f : (Fin 29 → Space) → ℝ;  s : f ∈ {ψ | SS.IsState ψ}
  --> l : SS.energy f < sInf (SS.energy '' {ψ | SS.IsState ψ}) + min e 1e-3
  change _<SS.groundEnergy+_ at l
  --> l : SS.energy f < SS.groundEnergy + min e 1e-3
  exact (q f s (by linarith [min_le_left e 0.001])).trans (fin s (by linarith [min_le_right e 0.001])).2
 refine ⟨le_csSup ⟨_,u⟩ m,fun c => ?_⟩
 --> c : Claim 3862.60  ⊢ False
 change _≤ sSup A at c
 --> c : 3862.60 ≤ sSup A
 linarith [csSup_le ⟨_,m⟩ u]
end
```
